# BeLiH₂⁺: ³Δ: bounds proved in Lean

## Problem

I want rigorous lower and upper bounds on the lowest energy, in hartree, of the cluster BeLiH₂⁺, among states with the symmetry ³Δ (total spin 1, orbital angular momentum ±2 about the axis). The Hamiltonian is the nonrelativistic Coulomb one, with fixed point nuclei, and the energy includes their repulsion. The Lean file below gives their positions in bohr.

## Result

The exact value is between -58.4773 and 6.6671.

## The claim in Lean 4

```lean
import Mathlib

open MeasureTheory

abbrev Space := EuclideanSpace ℝ (Fin 3)

/-- `N` quantum particles: their masses, their potential energy, and a condition on their wave function. -/
structure Particles (N : ℕ) where
  mass : Fin N → ℝ
  potential : (Fin N → Space) → ℝ
  Allowed : ((Fin N → Space) → ℝ) → Prop

def Particles.IsState {N : ℕ} (S : Particles N) (ψ : (Fin N → Space) → ℝ) : Prop :=
  ContDiff ℝ (⊤ : ℕ∞) ψ ∧ HasCompactSupport ψ ∧ S.Allowed ψ ∧ ∫ x, ψ x ^ 2 = 1

noncomputable def kinetic {N : ℕ} (mass : Fin N → ℝ) (ψ : (Fin N → Space) → ℝ)
    (x : Fin N → Space) : ℝ :=
  ∑ i, ∑ k, fderiv ℝ ψ x (Pi.single i (EuclideanSpace.single k 1)) ^ 2 / (2 * mass i)

noncomputable def Particles.energy {N : ℕ} (S : Particles N) (ψ : (Fin N → Space) → ℝ) : ℝ :=
  ∫ x, (kinetic S.mass ψ x + S.potential x * ψ x ^ 2)

noncomputable def Particles.groundEnergy {N : ℕ} (S : Particles N) : ℝ :=
  sInf (S.energy '' {ψ | S.IsState ψ})

/-- The Pauli principle for electrons, of which the first `up` have spin up and the rest spin down. -/
def Pauli {N : ℕ} (up : ℕ) (ψ : (Fin N → Space) → ℝ) : Prop :=
  ∀ i j : Fin N, i ≠ j → (i.val < up ↔ j.val < up) → ∀ x, ψ (x ∘ Equiv.swap i j) = -ψ x

/-- The Coulomb energy of electrons at `x`, among nuclei given as (charge, position). -/
noncomputable def coulomb {N : ℕ} (nuclei : List (ℝ × Space)) (x : Fin N → Space) : ℝ :=
  ∑ i, ((∑ j ∈ Finset.Iio i, 1 / ‖x i - x j‖) - (nuclei.map fun n => n.1 / ‖x i - n.2‖).sum)

/-- The Coulomb repulsion of the nuclei, with each pair counted once. -/
noncomputable def nuclearRepulsion : List (ℝ × Space) → ℝ
  | [] => 0
  | n :: rest => (rest.map fun m => n.1 * m.1 / ‖n.2 - m.2‖).sum + nuclearRepulsion rest

/-- `N` electrons, `up` of them with spin up, among fixed nuclei. -/
noncomputable def molecule (N up : ℕ) (nuclei : List (ℝ × Space)) : Particles N where
  mass _ := 1
  potential x := coulomb nuclei x + nuclearRepulsion nuclei
  Allowed := Pauli up

/-- The same particles, with a further condition on their wave function. -/
def Particles.restrict {N : ℕ} (S : Particles N) (P : ((Fin N → Space) → ℝ) → Prop) : Particles N :=
  { S with Allowed := fun ψ => S.Allowed ψ ∧ P ψ }

/-- The same particles, with `V` added to their potential energy. -/
def Particles.perturb {N : ℕ} (S : Particles N) (V : (Fin N → Space) → ℝ) : Particles N :=
  { S with potential := fun x => S.potential x + V x }

/-- The energy levels, by the min-max principle. They are counted from 0, with multiplicity. -/
noncomputable def Particles.level {N : ℕ} (S : Particles N) (k : ℕ) : ℝ :=
  sInf {E | ∃ ψ : Fin (k + 1) → (Fin N → Space) → ℝ, ∀ c : Fin (k + 1) → ℝ, ∑ a, c a ^ 2 = 1 →
    S.IsState (∑ a, c a • ψ a) ∧ S.energy (∑ a, c a • ψ a) ≤ E}

noncomputable def mean {N : ℕ} (f ψ : (Fin N → Space) → ℝ) : ℝ :=
  ∫ x, f x * ψ x ^ 2

/-- The value of `A` in the ground state, or its least value if there are several: the lower limit of
`A ψ` as the energy of `ψ` tends to the lowest. -/
noncomputable def Particles.groundValue {N : ℕ} (S : Particles N) (A : ((Fin N → Space) → ℝ) → ℝ) : ℝ :=
  sSup {a | ∃ ε > 0, ∀ ψ, S.IsState ψ → S.energy ψ ≤ S.groundEnergy + ε → a ≤ A ψ}

/-- Fock's condition that the spin can't be raised. With `Pauli up`, it makes the total spin exactly `up - N / 2`. -/
def PureSpin {N : ℕ} (up : ℕ) (ψ : (Fin N → Space) → ℝ) : Prop :=
  ∀ j : Fin N, up ≤ j.val → ∀ x, ψ x = ∑ i : Fin N with i.val < up, ψ (x ∘ Equiv.swap i j)

noncomputable def rotateAboutZ (θ : ℝ) (r : Space) : Space :=
  !₂[Real.cos θ * r 0 - Real.sin θ * r 1, Real.sin θ * r 0 + Real.cos θ * r 1, r 2]

/-- `ψ` combines only the total orbital angular momenta `m` and `-m` about the z axis. -/
def HasAxialMomentum {N : ℕ} (m : ℕ) (ψ : (Fin N → Space) → ℝ) : Prop :=
  ∀ θ x, ψ (rotateAboutZ θ ∘ x) + ψ (rotateAboutZ (-θ) ∘ x) = 2 * Real.cos (m * θ) * ψ x

noncomputable def nuclei : List (ℝ × Space) :=
  [(4, !₂[0, 0, -1.976]), (3, !₂[0, 0, 3.916]), (1, !₂[0, 0, -4.449]),
   (1, !₂[0, 0, 0.604])]

noncomputable def states : Particles 8 :=
  (molecule 8 5 nuclei).restrict fun ψ =>
    PureSpin 5 ψ ∧
    HasAxialMomentum 2 ψ

noncomputable def quantity : ℝ :=
  states.groundEnergy

def Claim (bound : ℝ) : Prop :=
  bound ≤ quantity
```

No numerical facts are assumed, so `Facts` below is just `True`.

## Proof

Comments that start with `-->` or `/->` are Lean's own output: what is new in the first goal and its hypotheses before the next tactic, apart from very long entries. In them, … is a subterm that hasn't changed since that goal or hypothesis was last shown.

```lean
set_option maxHeartbeats 4000000
set_option maxRecDepth 20000

noncomputable section
abbrev X := Fin 8 → Space
def dd (z0 q0 z1 q1 z2 q2 z3 q3 z4 q4:ℝ) := (1)*q0*((z1-z2)*(z1-z3)*(z1-z4)*(z2-z3)*(z2-z4)*(z3-z4))+(-1)*q1*((z0-z2)*(z0-z3)*(z0-z4)*(z2-z3)*(z2-z4)*(z3-z4))+(1)*q2*((z0-z1)*(z0-z3)*(z0-z4)*(z1-z3)*(z1-z4)*(z3-z4))+(-1)*q3*((z0-z1)*(z0-z2)*(z0-z4)*(z1-z2)*(z1-z4)*(z2-z4))+(1)*q4*((z0-z1)*(z0-z2)*(z0-z3)*(z1-z2)*(z1-z3)*(z2-z3))
def vv (z0 z1 z2:ℝ) := ((z0-z1)*(z0-z2)*(z1-z2))
def PP (z q:Fin 8 → ℝ) := dd (z 0) (q 0) (z 1) (q 1) (z 2) (q 2) (z 3) (q 3) (z 4) (q 4) * vv (z 5) (z 6) (z 7)
def NR := nuclearRepulsion nuclei
def ax (z:ℝ):Space := !₂[0,0,z]
lemma axd (a b:ℝ):‖ax a-ax b‖=|a-b| := by
 simp [ax,EuclideanSpace.norm_eq,Fin.sum_univ_three,Real.sqrt_sq_eq_abs]
lemma nuc:nuclei=[(4,ax (-1.976)),(3,ax (3.916)),(1,ax (-4.449)),(1,ax (0.604))] := rfl
lemma nr: -58.4773+8*8.143 ≤ NR ∧ NR<6.6671 := by
 norm_num [NR,nuc,nuclearRepulsion,axd]

lemma pa (z q:Fin 8 → ℝ) (i j:Fin 8) (h:i≠j) (g:i.val<5 ↔ j.val<5):
 PP (z ∘ Equiv.swap i j) (q ∘ Equiv.swap i j) = -PP z q := by
 fin_cases i <;> fin_cases j <;> simp at h g <;> simp [PP,Equiv.swap_apply_def] <;>
 first | (unfold vv;ring1) | (unfold dd;ring1)
lemma fo (z q:Fin 8 → ℝ) (j:Fin 8) (h:5 ≤ j.val):
 PP z q=∑ i:Fin 8 with i.val<5, PP (z ∘ Equiv.swap i j) (q ∘ Equiv.swap i j) := by
 rw [Finset.sum_filter,Fin.sum_univ_eight]
 fin_cases j <;> simp at h <;> simp [PP,Equiv.swap_apply_def] <;> unfold dd vv <;> ring
def P (x:X) := PP (fun i=>x i 2) (fun i=>x i 0*x i 1)
def B (x:X) := ∏ i,expNegInvGlue (100-‖x i‖^2)
lemma bs (x:X) (e:Equiv.Perm (Fin 8)):B (x ∘ e)=B x := Equiv.prod_comp e (fun i=>expNegInvGlue (100-‖x i‖^2))
lemma br (x:X) (t:ℝ):B (rotateAboutZ t ∘ x)=B x := by
 refine Finset.prod_congr rfl fun i _=>?_
 --> i : Fin 8;  x✝ : i ∈ Finset.univ
 --> ⊢ expNegInvGlue (100 - ‖(rotateAboutZ t ∘ x) i‖ ^ 2) = expNegInvGlue (100 - ‖x i‖ ^ 2)
 congr 2
 --> ⊢ ‖(rotateAboutZ t ∘ x) i‖ ^ 2 = ‖x i‖ ^ 2
 simp [EuclideanSpace.norm_sq_eq,Fin.sum_univ_three,rotateAboutZ]
 --> ⊢ (Real.cos t * (x i).ofLp 0 - Real.sin t * (x i).ofLp 1) ^ 2 + (Real.sin t * (x i).ofLp 0 + Real.cos t * (x i).ofLp 1) ^ 2 = (x i).ofLp 0 ^ 2 + (x i).ofLp 1 ^ 2
 linear_combination (x i 0^2+x i 1^2)*Real.sin_sq_add_cos_sq t
lemma pl (z a b q:Fin 8 → ℝ) (c:ℝ) (h:∀ i,a i=c*q i-b i):PP z a+PP z b=c*PP z q := by
 simp only [PP,dd,h];ring
lemma al:states.Allowed (fun x=>P x*B x) := by
 refine ⟨fun i j h g x=>?_,fun j h x=>?_,fun t x=>?_⟩
 --> i j : Fin 8;  h : i ≠ j;  g : ↑i < 5 ↔ ↑j < 5;  x : Fin 8 → Space
 --> ⊢ (fun x => P x * B x) (x ∘ ⇑(Equiv.swap i j)) = -(fun x => P x * B x) x
 · simp only [bs,←neg_mul];congr 1
   --> ⊢ P (x ∘ ⇑(Equiv.swap i j)) = -P x
   exact pa (fun i=>x i 2) (fun i=>x i 0*x i 1) i j h g
 --> j : Fin 8;  h : 5 ≤ ↑j;  x : Fin 8 → Space
 --> ⊢ (fun x => P x * B x) x = ∑ i with ↑i < 5, (fun x => P x * B x) (x ∘ ⇑(Equiv.swap i j))
 · simp only [bs,←Finset.sum_mul];congr 1
   --> ⊢ P x = ∑ i with ↑i < 5, P (x ∘ ⇑(Equiv.swap i j))
   exact fo _ _ j h
 --> t : ℝ;  x : Fin 8 → Space
 --> ⊢ (fun x => P x * B x) (rotateAboutZ t ∘ x) + (fun x => P x * B x) (rotateAboutZ (-t) ∘ x) = 2 * Real.cos (↑2 * t) * (fun x => P x * B x) x
 · simp only [br,←add_mul,←mul_assoc];congr 1
   --> ⊢ P (rotateAboutZ t ∘ x) + P (rotateAboutZ (-t) ∘ x) = 2 * Real.cos (↑2 * t) * P x
   refine pl (fun i=>x i 2) _ _ _ _ fun i=>?_
   --> i : Fin 8
   --> ⊢ ((rotateAboutZ t ∘ x) i).ofLp 0 * ((rotateAboutZ t ∘ x) i).ofLp 1 = 2 * Real.cos (↑2 * t) * ((x i).ofLp 0 * (x i).ofLp 1) - ((rotateAboutZ (-t) ∘ x) i).ofLp 0 * ((rotateAboutZ (-t) ∘ x) i).ofLp 1
   simp [rotateAboutZ,Real.cos_two_mul]
   --> ⊢ (Real.cos t * (x i).ofLp 0 - Real.sin t * (x i).ofLp 1) * (Real.sin t * (x i).ofLp 0 + Real.cos t * (x i).ofLp 1) = 2 * (2 * Real.cos t ^ 2 - 1) * ((x i).ofLp 0 * (x i).ofLp 1) - (Real.cos t * (x i).ofLp 0 + Real.sin t * (x i).ofLp 1) * (-(Real.sin t * (x i).ofLp 0) + Real.cos t * (x i).ofLp 1)
   linear_combination (-2*x i 0*x i 1)*Real.sin_sq_add_cos_sq t
lemma als {f:X → ℝ} (h:states.Allowed f) (c t:ℝ):states.Allowed (fun x=>c*f (t • x)) := by
 refine ⟨fun i j a b x=>?_,fun j a x=>?_,fun u x=>?_⟩
 --> i j : Fin 8;  a : i ≠ j;  b : ↑i < 5 ↔ ↑j < 5;  x : Fin 8 → Space
 --> ⊢ (fun x => c * f (t • x)) (x ∘ ⇑(Equiv.swap i j)) = -(fun x => c * f (t • x)) x
 · exact (congrArg (c*·) (h.1 i j a b (t • x))).trans (mul_neg _ _)
 --> j : Fin 8;  a : 5 ≤ ↑j;  x : Fin 8 → Space
 --> ⊢ (fun x => c * f (t • x)) x = ∑ i with ↑i < 5, (fun x => c * f (t • x)) (x ∘ ⇑(Equiv.swap i j))
 · exact (congrArg (c*·) (h.2.1 j a (t • x))).trans (Finset.mul_sum _ _ _)
 --> u : ℝ;  x : Fin 8 → Space
 --> ⊢ (fun x => c * f (t • x)) (rotateAboutZ u ∘ x) + (fun x => c * f (t • x)) (rotateAboutZ (-u) ∘ x) = 2 * Real.cos (↑2 * u) * (fun x => c * f (t • x)) x
 · have e (u):t • (rotateAboutZ u ∘ x)=rotateAboutZ u ∘ (t • x) := by
    ext i k;/-> i : Fin 8;  k : Fin 3  ⊢ ((t • rotateAboutZ u ∘ x) i).ofLp k = ((rotateAboutZ u ∘ (t • x)) i).ofLp k -/ fin_cases k <;> simp [rotateAboutZ] <;> ring
   simp only [e]
   --> ⊢ c * f (rotateAboutZ u ∘ (t • x)) + c * f (rotateAboutZ (-u) ∘ (t • x)) = 2 * Real.cos (↑2 * u) * (c * f (t • x))
   linear_combination c*h.2.2 u (t • x)
lemma ic {f g:X → ℝ} (h:HasCompactSupport f) (c:Continuous g) (z:∀ x,f x=0 → g x=0):Integrable g :=
 c.integrable_of_hasCompactSupport (h.mono fun x a b=>a (z x b))
lemma ex:∃ f,states.IsState f := …  -- left out, as it's proved elsewhere
def ee (i:Fin 8) (k:Fin 3):X := Pi.single i (EuclideanSpace.single k 1)
def K (f:X → ℝ) (i:Fin 8) (x:X) := ∑ k,fderiv ℝ f x (ee i k)^2/2
lemma kp (f i x):0 ≤ K f i x := by unfold K;/-> ⊢ 0 ≤ ∑ k, (fderiv ℝ f x) (ee i k) ^ 2 / 2 -/ positivity
lemma en (f):states.energy f=∫ x,(∑ i,K f i x)+(coulomb nuclei x+NR)*f x^2 := by
 simp [Particles.energy,states,Particles.restrict,molecule,kinetic,K,ee,NR]
section
variable {f:X → ℝ} (h:states.IsState f)
include h
lemma dc (v:X):Continuous fun x=>fderiv ℝ f x v := (h.1.continuous_fderiv (by simp)).clm_apply continuous_const
lemma ki (i):Integrable (K f i) := integrable_finset_sum _ fun k _=>
 ic (h.2.1.fderiv_apply ℝ (ee i k)) (((dc h _).pow 2).div_const _) (by simp)
lemma si:Integrable fun x=>f x^2 := ic h.2.1 (h.1.continuous.pow 2) (by simp)
end
lemma fat {F:ℕ → X → ℝ} {g:X → ℝ} {c:ℝ} (i:∀ n,Integrable (F n)) (p:∀ n x,0 ≤ F n x)
 (b:∀ n,∫ x,F n x ≤ c) (l:∀ᵐ x,Filter.Tendsto (F · x) Filter.atTop (nhds (g x))):Integrable g ∧ ∫ x,g x ≤ c := by
 have m:=aestronglyMeasurable_of_tendsto_ae _ (fun n=>(i n).1) l
 --> m : AEStronglyMeasurable g volume
 have z:0 ≤ᵐ[volume] g:=l.mono fun x h=>ge_of_tendsto' h (p · x)
 have u:∫⁻ x,ENNReal.ofReal (g x) ≤ ENNReal.ofReal c := by
  rw [←lintegral_congr_ae (l.mono fun x h=>(ENNReal.tendsto_ofReal h).liminf_eq)]
  --> ⊢ ∫⁻ (a : X), Filter.liminf (fun a_1 => ENNReal.ofReal (F a_1 a)) Filter.atTop ≤ ENNReal.ofReal c
  refine (lintegral_liminf_le' fun n=>(i n).aemeasurable.ennreal_ofReal).trans (Filter.liminf_le_of_frequently_le' (.of_forall fun n=>?_))
  --> n : ℕ  ⊢ ∫⁻ (a : X), ENNReal.ofReal (F n a) ∂volume ≤ ENNReal.ofReal c
  rw [←ofReal_integral_eq_lintegral_ofReal (i n) (.of_forall (p n))]
  --> ⊢ ENNReal.ofReal (∫ (x : X), F n x ∂volume) ≤ ENNReal.ofReal c
  exact ENNReal.ofReal_le_ofReal (b n)
 refine ⟨⟨m,(hasFiniteIntegral_iff_ofReal z).2 (u.trans_lt ENNReal.ofReal_lt_top)⟩,?_⟩
 --> ⊢ ∫ (x : X), g x ≤ c
 rw [integral_eq_lintegral_of_nonneg_ae z m]
 --> ⊢ (∫⁻ (a : X), ENNReal.ofReal (g a)).toReal ≤ c
 exact ENNReal.toReal_le_of_le_ofReal ((integral_nonneg (p 0)).trans (b 0)) u
lemma ne1 (i:Fin 8) (a:Space):∀ᵐ x:X,x i≠a := Measure.ae_eval_ne (fun _:Fin 8=>(volume:Measure Space)) i a
lemma ne2 (i j:Fin 8) (h:j≠i):∀ᵐ x:X,x i≠x j := by
 have:=Measure.addHaar_submodule (volume:Measure X) (LinearMap.eqLocus (LinearMap.proj i:X →ₗ[ℝ] Space) (LinearMap.proj j)) (by
  intro e
  have:=Submodule.eq_top_iff'.1 e (ee i 0)
  simp [ee,h] at this)
 simp only [ae_iff,not_not];exact this
lemma ibp {g d:X → ℝ} (s:ContDiff ℝ 1 g) (c:HasCompactSupport g) (v:X) (e:∀ x,HasDerivAt (fun t:ℝ=>g (x+t • v)) (d x) 0):Integrable d ∧ ∫ x,d x=0 := by
 have D:=s.differentiable (by simp)
 --> D : Differentiable ℝ g
 obtain rfl:d=fun x=>fderiv ℝ g x v:=funext fun x=>(e x).unique ((D x).hasFDerivAt.hasLineDerivAt v)
 --> ⊢ Integrable (fun x => (fderiv ℝ g x) v) volume ∧ ∫ (x : X), (fun x => (fderiv ℝ g x) v) x = 0
 have I:=ic (c.fderiv_apply ℝ v) ((s.continuous_fderiv (by simp)).clm_apply continuous_const) (fun _ h=>h)
 --> I : Integrable (fun x => (fderiv ℝ g x) v) volume
 refine ⟨I,?_⟩
 --> ⊢ ∫ (x : X), (fun x => (fderiv ℝ g x) v) x = 0
 have:=integral_mul_fderiv_eq_neg_fderiv_mul_of_integrable (μ:=volume) (f:=fun _:X=>(1:ℝ)) (g:=g) (v:=v) (by simp) (by simpa using I) (by simpa using ic c s.continuous (fun _ h=>h)) (by intros;fun_prop) (by intros;/-> a✝ : x✝ ∈ tsupport fun x => 1  ⊢ DifferentiableAt ℝ g x✝ -/ fun_prop)
 --> this : ∫ (x : X), 1 * (fderiv ℝ g x) v = -∫ (x : X), (fderiv ℝ (fun x => 1) x) v * g x
 simpa using this
lemma hardy {f:X → ℝ} (h:states.IsState f) (i:Fin 8) (y:X → Space) (ys:ContDiff ℝ 1 y)
 (yl:∀ x (t:ℝ) k,y (x+t • ee i k)=y x+t • EuclideanSpace.single k 1) (yn:∀ᵐ x,y x≠0)
 (p q:ℝ → ℝ) (pd:∀ s,HasDerivAt p (q s) s) (qc:Continuous q) (pp:∀ s,0 ≤ p s) (qn:∀ s,0 ≤ s → q s ≤ 0)
 (S:Set X) (ms:MeasurableSet S) (pz:∀ x,x∉S → p (‖y x‖^2)=0):
 let G:=fun x=>S.indicator (K f i) x+(p (‖y x‖^2)^2/2-‖y x‖*q (‖y x‖^2))*f x^2
 let H:=fun x=>p (‖y x‖^2)/‖y x‖*f x^2
 Integrable G ∧ Integrable H ∧ ∫ x,H x ≤ ∫ x,G x := by
 intro G H
 --> G H : X → ℝ  ⊢ Integrable G volume ∧ Integrable H volume ∧ ∫ (x : X), H x ≤ ∫ (x : X), G x
 have ps:ContDiff ℝ 1 p:=contDiff_one_iff_deriv.2 ⟨fun s=>(pd s).differentiableAt,by rwa [funext fun s=>(pd s).deriv]⟩
 have fs:ContDiff ℝ 1 f:=h.1.of_le (by simp)
 have pc:=ps.continuous
 --> pc : Continuous p
 have fc:=fs.continuous
 --> fc : Continuous f
 have yc:=ys.continuous
 --> yc : Continuous y
 have IG:Integrable G:=((ki h i).indicator ms).add (ic h.2.1 (by fun_prop) (by intro x h;/-> x : X;  h : f x = 0  ⊢ (p (‖y x‖ ^ 2) ^ 2 / 2 - ‖y x‖ * q (‖y x‖ ^ 2)) * f x ^ 2 = 0 -/ simp [h]))
 have key (e:ℝ) (ep:0<e):Integrable (fun x=>p (‖y x‖^2)/√(‖y x‖^2+e)*f x^2) ∧ ∫ x,p (‖y x‖^2)/√(‖y x‖^2+e)*f x^2 ≤ ∫ x,G x := by
  let r:=fun x=>√(‖y x‖^2+e)
  have rp (x):0<r x:=by dsimp [r];/-> ⊢ 0 < √(‖y x‖ ^ 2 + e) -/ positivity
  let g:=fun x=>p (‖y x‖^2)/r x
  have gs:ContDiff ℝ 1 g:=(ps.comp (ys.norm_sq ℝ)).div (((ys.norm_sq ℝ).add contDiff_const).sqrt fun x=>by positivity) fun x=>(rp x).ne'
  have I:Integrable fun x=>g x*f x^2:=ic h.2.1 (gs.continuous.mul (fc.pow 2)) (by intro x h;/-> x : X;  h : f x = 0  ⊢ g x * f x ^ 2 = 0 -/ simp [h])
  let D:=fun k x=>(g x/2+(q (‖y x‖^2)/r x-g x/r x^2/2)*y x k^2)*f x^2+g x*y x k*f x*fderiv ℝ f x (ee i k)
  have d (k):Integrable (D k) ∧ ∫ x,D k x=0 := by
   refine ibp (g:=fun x=>g x*y x k/2*f x*f x) (by fun_prop) h.2.1.mul_left (ee i k) fun x=>?_
   --> x : X
   --> ⊢ HasDerivAt (fun t => g (x + t • ee i k) * (y (x + t • ee i k)).ofLp k / 2 * f (x + t • ee i k) * f (x + t • ee i k)) (D k x) 0
   have a:HasDerivAt (fun t:ℝ=>‖y (x+t • ee i k)‖^2) (2*y x k) 0 := by
    simpa [yl,EuclideanSpace.inner_single_right] using (((hasDerivAt_id (0:ℝ)).smul_const (EuclideanSpace.single k (1:ℝ))).const_add (y x)).norm_sq
   have b:HasDerivAt (fun t:ℝ=>y (x+t • ee i k) k) 1 0 := by
    simpa [yl] using (hasDerivAt_id' (0:ℝ)).const_add (y x k)
   have c:HasDerivAt (fun t:ℝ=>f (x+t • ee i k)) _ 0:=(fs.differentiable (by simp) x).hasFDerivAt.hasLineDerivAt (ee i k)
   --> c : HasDerivAt (fun t => f (x + t • ee i k)) ((fderiv ℝ f x) (ee i k)) 0
   refine (((((((pd _).comp 0 a).div ((a.add_const e).sqrt (by positivity)) (by positivity)).mul b).div_const 2).mul c).mul c).congr_deriv ?_
   simp only [D,g,r,Pi.mul_apply,Pi.div_apply,Function.comp_apply,zero_smul,add_zero]
   field_simp
   ring
  have ID:=integrable_finset_sum Finset.univ fun k _=>(d k).1
  --> ID : Integrable (fun a => ∑ i, D i a) volume
  have le (x):g x*f x^2 ≤ G x+∑ k,D k x := by
   have n:‖y x‖^2=y x 0^2+y x 1^2+y x 2^2:=by simp [EuclideanSpace.norm_sq_eq,Fin.sum_univ_three]
   have R:=rp x
   --> R : 0 < r x
   have w:‖y x‖/r x ≤ 1:=(div_le_one R).2 (Real.le_sqrt_of_sq_le (by linarith))
   have w2:(‖y x‖/r x)^2 ≤ 1:=pow_le_one₀ (by positivity) w
   have a:=mul_le_mul_of_nonneg_left w2 (mul_nonneg (show 0 ≤ g x from div_nonneg (pp _) R.le) (sq_nonneg (f x)))
   --> a : g x * f x ^ 2 * (‖y x‖ / r x) ^ 2 ≤ g x * f x ^ 2 * 1
   have b:=mul_le_mul_of_nonneg_left w (mul_nonneg (neg_nonneg.2 (qn _ (sq_nonneg ‖y x‖))) (show 0 ≤ ‖y x‖*f x^2 by positivity))
   --> b : -q (‖y x‖ ^ 2) * (‖y x‖ * f x ^ 2) * (‖y x‖ / r x) ≤ -q (‖y x‖ ^ 2) * (‖y x‖ * f x ^ 2) * 1
   have c:g x^2*‖y x‖^2*f x^2 ≤ p (‖y x‖^2)^2*f x^2 := by
    dsimp only [g];/-> ⊢ (p (‖y x‖ ^ 2) / r x) ^ 2 * ‖y x‖ ^ 2 * f x ^ 2 ≤ p (‖y x‖ ^ 2) ^ 2 * f x ^ 2 -/ linear_combination mul_le_mul_of_nonneg_left w2 (sq_nonneg (p (‖y x‖^2)*f x))
   have u:0 ≤ S.indicator (K f i) x+∑ k,((g x*y x k*f x)^2/2+g x*y x k*f x*fderiv ℝ f x (ee i k)) := by
    by_cases m:x∈S
    --> m : x ∈ S
    · rw [Set.indicator_of_mem m,K,←Finset.sum_add_distrib]
      --> ⊢ 0 ≤ ∑ x_1, ((fderiv ℝ f x) (ee i x_1) ^ 2 / 2 + ((g x * (y x).ofLp x_1 * f x) ^ 2 / 2 + g x * (y x).ofLp x_1 * f x * (fderiv ℝ f x) (ee i x_1)))
      exact Finset.sum_nonneg fun k _=>by linear_combination (1/2)*sq_nonneg (g x*y x k*f x+fderiv ℝ f x (ee i k))
    --> m : x ∉ S
    · simp [m,g,pz x m]
   simp only [G,D,Fin.sum_univ_three] at u ⊢
   --> u : 0 ≤ S.indicator (K f i) x + ((g x * (y x).ofLp 0 * f x) ^ 2 / 2 + g x * (y x).ofLp 0 * f x * (fderiv ℝ f x) (ee i 0) + ((g x * (y x).ofLp 1 * f x) ^ 2 / 2 + g x * (y x).ofLp 1 * f x * (fderiv ℝ f x) (ee i 1)) + ((g x * (y x).ofLp 2 * f x) ^ 2 / 2 + g x * (y x).ofLp 2 * f x * (fderiv ℝ f x) (ee i 2)))
   --> ⊢ (long)
   linear_combination a/2+b+c/2+u+(q (‖y x‖^2)/r x-g x/r x^2/2-g x^2/2)*f x^2*n
  refine ⟨I,(integral_mono I (IG.add ID) le).trans ?_⟩
  --> ⊢ ∫ (x : X), (G + fun a => ∑ i, D i a) x ≤ ∫ (x : X), G x
  rw [integral_add' IG ID,integral_finset_sum _ fun k _=>(d k).1]
  --> ⊢ (∫ (a : X), G a) + ∑ i, ∫ (a : X), D i a ≤ ∫ (x : X), G x
  simp [fun k=>(d k).2]
 have k (n:ℕ):=key (1/(n+1)) (by positivity)
 --> k : ∀ (n : ℕ), Integrable (fun x => p (‖y x‖ ^ 2) / √(‖y x‖ ^ 2 + 1 / (↑n + 1)) * f x ^ 2) volume ∧ ∫ (x : X), p (‖y x‖ ^ 2) / √(‖y x‖ ^ 2 + 1 / (↑n + 1)) * f x ^ 2 ≤ ∫ (x : X), G x
 refine ⟨IG,fat (fun n=>(k n).1) (fun n x=>by have:=pp (‖y x‖^2);positivity) (fun n=>(k n).2) (yn.mono fun x hx=>?_)⟩
 --> x : X;  hx : y x ≠ 0
 --> ⊢ Filter.Tendsto (fun x_1 => p (‖y x‖ ^ 2) / √(‖y x‖ ^ 2 + 1 / (↑x_1 + 1)) * f x ^ 2) Filter.atTop (nhds (H x))
 refine (tendsto_const_nhds.div ?_ (norm_ne_zero_iff.2 hx)).mul_const _
 --> ⊢ Filter.Tendsto (fun x_1 => √(‖y x‖ ^ 2 + 1 / (↑x_1 + 1))) Filter.atTop (nhds ‖y x‖)
 have t:=(tendsto_one_div_add_atTop_nhds_zero_nat.const_add (‖y x‖^2)).sqrt
 --> t : Filter.Tendsto (fun x_1 => √(‖y x‖ ^ 2 + 1 / (↑x_1 + 1))) Filter.atTop (nhds √(‖y x‖ ^ 2 + 0))
 rwa [add_zero,Real.sqrt_sq (norm_nonneg _)] at t
def W (x:X):ℝ := ∑ i,∑ j∈Finset.Iio i,1/‖x i-x j‖
lemma wi {f:X → ℝ} (h:states.IsState f):Integrable fun x=>W x*f x^2 := by
 simp only [W,Finset.sum_mul]
 --> ⊢ Integrable (fun x => ∑ x_1, ∑ i < x_1, 1 / ‖x x_1 - x i‖ * f x ^ 2) volume
 refine integrable_finset_sum _ fun i _=>integrable_finset_sum _ fun j m=>?_
 --> i : Fin 8;  x✝ : i ∈ Finset.univ;  j : Fin 8;  m : j ∈ Finset.Iio i
 --> ⊢ Integrable (fun x => 1 / ‖x i - x j‖ * f x ^ 2) volume
 have n:j≠i:=(Finset.mem_Iio.1 m).ne
 exact (hardy h i (fun x=>x i-x j) (by fun_prop) (by intros;simp [ee,n];abel) ((ne2 i j n).mono fun _=>sub_ne_zero.2) (fun _=>1) (fun _=>0) (fun _=>hasDerivAt_const _ _) continuous_const (by simp) (by simp) Set.univ .univ (by simp)).2.1
lemma up {f:X → ℝ} (h:states.IsState f) (b:ℝ) (b0:0<b) (hb:NR<b):∃ g,states.IsState g ∧ states.energy g<b := by
 let T:=fun x=>∑ i,K f i x
 let V:=fun x=>W x*f x^2
 have ev:∀ᶠ t:ℝ in nhds 0,t^2*(∫ x,T x)+NR+t*(∫ x,V x)<b :=
  ContinuousAt.eventually_lt (by fun_prop) continuousAt_const (by simpa)
 obtain ⟨t,p,q⟩:=ev.exists_gt
 --> t : ℝ;  p : 0 < t;  q : (t ^ 2 * ∫ (x : X), T x) + NR + t * ∫ (x : X), V x < b
 have sc (g:X → ℝ):∫ x,t^24*g (t • x)=∫ x,g x := by
  rw [integral_const_mul,Measure.integral_comp_smul]
  --> ⊢ t ^ 24 * |(t ^ Module.finrank ℝ X)⁻¹| • ∫ (x : X), g x = ∫ (x : X), g x
  simp [Module.finrank_pi_fintype,abs_of_pos p,p.ne']
 refine ⟨fun x=>t^12*f (t • x),⟨contDiff_const.mul (h.1.comp (contDiff_const_smul t)),(h.2.1.comp_smul p.ne').mul_left,als h.2.2.1 _ _,?_⟩,?_⟩
 --> ⊢ ∫ (x : Fin 8 → Space), (fun x => t ^ 12 * f (t • x)) x ^ 2 = 1
 · rw [←h.2.2.2,←sc (fun x=>f x^2)];congr 1;ext x;/-> x : Fin 8 → Space  ⊢ (fun x => t ^ 12 * f (t • x)) x ^ 2 = t ^ 24 * f (t • x) ^ 2 -/ ring
 --> ⊢ (states.energy fun x => t ^ 12 * f (t • x)) < b
 have k (i x):K (fun x=>t^12*f (t • x)) i x=t^26*K f i (t • x) := by
  have d:HasFDerivAt (fun x=>t^12*f (t • x)) _ x := ((h.1.differentiable (by simp) (t • x)).hasFDerivAt.comp x ((hasFDerivAt_id x).const_smul t)).const_mul (t^12)
  --> d : HasFDerivAt (fun x => t ^ 12 * f (t • x)) (t ^ 12 • fderiv ℝ f (t • x) ∘SL (t • ContinuousLinearMap.id ℝ X)) x
  simp [K,d.fderiv,Fin.sum_univ_three];/-> ⊢ (t ^ 12 * (t * (fderiv ℝ f (t • x)) (ee i 0))) ^ 2 / 2 + (t ^ 12 * (t * (fderiv ℝ f (t • x)) (ee i 1))) ^ 2 / 2 + (t ^ 12 * (t * (fderiv ℝ f (t • x)) (ee i 2))) ^ 2 / 2 = t ^ 26 * ((fderiv ℝ f (t • x)) (ee i 0) ^ 2 / 2 + (fderiv ℝ f (t • x)) (ee i 1) ^ 2 / 2 + (fderiv ℝ f (t • x)) (ee i 2) ^ 2 / 2) -/ ring

 have w (x:X):t*W (t • x)=W x := by
  simp only [W,Finset.mul_sum,Pi.smul_apply,←smul_sub,norm_smul,Real.norm_of_nonneg p.le,mul_one_div,div_mul_cancel_left₀ p.ne']
  --> ⊢ ∑ x_1, ∑ x_2 < x_1, ‖x x_1 - x x_2‖⁻¹ = ∑ i, ∑ j < i, 1 / ‖x i - x j‖
  simp
 have a:Integrable fun x=>t^2*T x:=(integrable_finset_sum _ fun i _=>ki h i).const_mul _
 have c:=(si h).const_mul NR
 --> c : Integrable (fun x => NR * f x ^ 2) volume
 have d:Integrable fun x=>t*V x:=(wi h).const_mul t
 let F:=fun x=>t^2*T x+NR*f x^2+t*V x
 have I:Integrable F:=(a.add c).add d
 rw [en]
 --> ⊢ ∫ (x : X), ∑ i, K (fun x => t ^ 12 * f (t • x)) i x + (coulomb nuclei x + NR) * (t ^ 12 * f (t • x)) ^ 2 < b
 by_contra n
 --> n : ¬∫ (x : X), ∑ i, K (fun x => t ^ 12 * f (t • x)) i x + (coulomb nuclei x + NR) * (t ^ 12 * f (t • x)) ^ 2 < b
 --> ⊢ False
 refine n (lt_of_le_of_lt (integral_mono (Integrable.of_integral_ne_zero fun e=>n (e.trans_lt b0)) ((I.comp_smul p.ne').const_mul (t^24)) fun x=>?_) ?_)
 --> x : X
 --> ⊢ ∑ i, K (fun x => t ^ 12 * f (t • x)) i x + (coulomb nuclei x + NR) * (t ^ 12 * f (t • x)) ^ 2 ≤ t ^ 24 * F (t • x)
 · have v:coulomb nuclei x ≤ t*W (t • x) := by
    rw [w];refine Finset.sum_le_sum fun i _=>sub_le_self _ ?_
    --> i : Fin 8;  x✝ : i ∈ Finset.univ  ⊢ 0 ≤ (List.map (fun n => n.1 / ‖x i - n.2‖) nuclei).sum
    simp [nuc];/-> ⊢ 0 ≤ 4 / ‖x i - ax (-1.976)‖ + (3 / ‖x i - ax 3.916‖ + (‖x i - ax (-4.449)‖⁻¹ + ‖x i - ax 0.604‖⁻¹)) -/ positivity
   simp only [k,F,T,V,←Finset.mul_sum]
   --> ⊢ t ^ 26 * ∑ i, K f i (t • x) + … ≤ t ^ 24 * (t ^ 2 * ∑ i, K f i (t • x) + NR * f (t • x) ^ 2 + t * (W (t • x) * f (t • x) ^ 2))
   linear_combination mul_le_mul_of_nonneg_right v (sq_nonneg (t^12*f (t • x)))
 --> ⊢ ∫ (x : X), t ^ 24 * F (t • x) < b
 · rw [sc F];dsimp only [F]
   --> ⊢ ∫ (x : X), t ^ 2 * T x + NR * f x ^ 2 + t * V x < b
   rw [integral_add (a.fun_add c) d,integral_add a c]
   --> ⊢ ((∫ (a : X), t ^ 2 * T a) + ∫ (a : X), NR * f a ^ 2) + ∫ (a : X), t * V a < b
   simpa only [integral_const_mul,h.2.2.2,mul_one] using q
lemma md (s:ℝ):HasDerivAt (fun s:ℝ=>max s 0^2) (2*max s 0) s := …  -- left out, as it's proved elsewhere
def co (Z R r:ℝ) := if r<R then Z*r^3/R^4*(6-5*r^4/R^4)+Z^2*(1-r^4/R^4)^4/2 else Z/r
def Good (g:X → ℝ) := Integrable g ∧ 0 ≤ ∫ x,g x
lemma Good.add {f g} (a:Good f) (b:Good g):Good fun x=>f x+g x := ⟨a.1.add b.1,by rw [integral_add a.1 b.1];exact add_nonneg a.2 b.2⟩
lemma gsum {f:Fin 8 → X → ℝ} (a:∀ i,Good (f i)):Good fun x=>∑ i,f i x := ⟨integrable_finset_sum _ fun i _=>(a i).1,by rw [integral_finset_sum _ fun i _=>(a i).1];/-> ⊢ 0 ≤ ∑ i, ∫ (a : X), f i a -/ exact Finset.sum_nonneg fun i _=>(a i).2⟩
def ind (R r:ℝ):ℝ := if r<R then 1 else 0
lemma cen {f:X → ℝ} (h:states.IsState f) (i:Fin 8) (a:Space) (Z R:ℝ) (z:0<Z) (r:0<R):
 Good fun x=>ind R ‖x i-a‖*K f i x+(co Z R ‖x i-a‖-Z/‖x i-a‖)*f x^2 := by
 have m (t:ℝ) (h:¬t<R):max (1-(t^2)^2/R^4) 0=0 := by
  apply max_eq_right;rw [sub_nonpos,one_le_div (by positivity),←pow_mul];/-> ⊢ R ^ 4 ≤ t ^ (2 * 2) -/ exact pow_le_pow_left₀ r.le (not_lt.1 h) _
 obtain ⟨A,B,C⟩:=hardy h i (fun x=>x i-a) (by fun_prop) (by intros;simp [ee];abel) ((ne1 i a).mono fun _=>sub_ne_zero.2)
  (fun s=>Z*max (1-s^2/R^4) 0^2) (fun s=> -(4*Z*s/R^4*max (1-s^2/R^4) 0))
  (fun s=>(((md _).comp s (((hasDerivAt_pow 2 s).div_const (R^4)).const_sub 1)).const_mul Z).congr_deriv (by push_cast;ring)) (by fun_prop) (by intros;positivity) (fun s h=>neg_nonpos.2 (by positivity))
  {x|‖x i-a‖<R} (measurableSet_lt (by fun_prop) measurable_const) (fun x h=>by rw [m _ h];/-> x : X;  h : x ∉ {x | ‖x i - a‖ < R}  ⊢ Z * 0 ^ 2 = 0 -/ simp)
 --> A : Integrable (fun x => {x | ‖x i - a‖ < R}.indicator (K f i) x + ((Z * max (1 - (‖x i - a‖ ^ 2) ^ 2 / R ^ 4) 0 ^ 2) ^ 2 / 2 - ‖x i - a‖ * -(4 * Z * ‖x i - a‖ ^ 2 / R ^ 4 * max (1 - (‖x i - a‖ ^ 2) ^ 2 / R ^ 4) 0)) * f x ^ 2) volume
 --> B : Integrable (fun x => Z * max (1 - (‖x i - a‖ ^ 2) ^ 2 / R ^ 4) 0 ^ 2 / ‖x i - a‖ * f x ^ 2) volume
 --> C : ∫ (x : X), (fun x => Z * max (1 - (‖x i - a‖ ^ 2) ^ 2 / R ^ 4) 0 ^ 2 / ‖x i - a‖ * f x ^ 2) x ≤ ∫ (x : X), (fun x => {x | ‖x i - a‖ < R}.indicator (K f i) x + ((Z * max (1 - (‖x i - a‖ ^ 2) ^ 2 / R ^ 4) 0 ^ 2) ^ 2 / 2 - ‖x i - a‖ * -(4 * Z * ‖x i - a‖ ^ 2 / R ^ 4 * max (1 - (‖x i - a‖ ^ 2) ^ 2 / R ^ 4) 0)) * f x ^ 2) x
 have G:Good _:=⟨A.sub B,by rw [integral_sub' A B];/-> ⊢ 0 ≤ (∫ (a_1 : X), {x | ‖x i - a‖ < R}.indicator (K f i) a_1 + ((Z * max (1 - (‖a_1 i - a‖ ^ 2) ^ 2 / R ^ 4) 0 ^ 2) ^ 2 / 2 - ‖a_1 i - a‖ * -(4 * Z * ‖a_1 i - a‖ ^ 2 / R ^ 4 * max (1 - (‖a_1 i - a‖ ^ 2) ^ 2 / R ^ 4) 0)) * f a_1 ^ 2) - ∫ (a_1 : X), Z * max (1 - (‖a_1 i - a‖ ^ 2) ^ 2 / R ^ 4) 0 ^ 2 / ‖a_1 i - a‖ * f a_1 ^ 2 -/ exact sub_nonneg.2 C⟩
 --> G : Good ((fun x => {x | ‖x i - a‖ < R}.indicator (K f i) x + ((Z * max (1 - (‖x i - a‖ ^ 2) ^ 2 / R ^ 4) 0 ^ 2) ^ 2 / 2 - ‖x i - a‖ * -(4 * Z * ‖x i - a‖ ^ 2 / R ^ 4 * max (1 - (‖x i - a‖ ^ 2) ^ 2 / R ^ 4) 0)) * f x ^ 2) - fun x => Z * max (1 - (‖x i - a‖ ^ 2) ^ 2 / R ^ 4) 0 ^ 2 / ‖x i - a‖ * f x ^ 2)
 convert G using 1
 --> ⊢ (fun x => …) = (fun x => {x | ‖x i - a‖ < R}.indicator (K f i) x + ((Z * max (1 - (‖x i - a‖ ^ 2) ^ 2 / R ^ 4) 0 ^ 2) ^ 2 / 2 - ‖x i - a‖ * -(4 * Z * ‖x i - a‖ ^ 2 / R ^ 4 * max (1 - (‖x i - a‖ ^ 2) ^ 2 / R ^ 4) 0)) * f x ^ 2) - fun x => Z * max (1 - (‖x i - a‖ ^ 2) ^ 2 / R ^ 4) 0 ^ 2 / ‖x i - a‖ * f x ^ 2
 ext x
 --> x : X
 --> ⊢ ind R ‖x i - a‖ * K f i x + (co Z R ‖x i - a‖ - Z / ‖x i - a‖) * f x ^ 2 = ((fun x => {x | ‖x i - a‖ < R}.indicator (K f i) x + ((Z * max (1 - (‖x i - a‖ ^ 2) ^ 2 / R ^ 4) 0 ^ 2) ^ 2 / 2 - ‖x i - a‖ * -(4 * Z * ‖x i - a‖ ^ 2 / R ^ 4 * max (1 - (‖x i - a‖ ^ 2) ^ 2 / R ^ 4) 0)) * f x ^ 2) - fun x => Z * max (1 - (‖x i - a‖ ^ 2) ^ 2 / R ^ 4) 0 ^ 2 / ‖x i - a‖ * f x ^ 2) x
 simp only [Pi.sub_apply,Set.indicator_apply,Set.mem_setOf_eq,ind,co]
 --> ⊢ (if ‖x i - a‖ < R then 1 else 0) * K f i x + ((if ‖x i - a‖ < R then Z * ‖x i - a‖ ^ 3 / R ^ 4 * (6 - 5 * ‖x i - a‖ ^ 4 / R ^ 4) + Z ^ 2 * (1 - ‖x i - a‖ ^ 4 / R ^ 4) ^ 4 / 2 else Z / ‖x i - a‖) - Z / ‖x i - a‖) * f x ^ 2 = (if ‖x i - a‖ < R then K f i x else 0) + … - …
 have p:=norm_nonneg (x i-a)
 --> p : 0 ≤ ‖x i - a‖
 generalize ‖x i-a‖=t at p ⊢
 --> t : ℝ;  p : 0 ≤ t
 --> ⊢ (if t < R then 1 else 0) * K f i x + ((if t < R then Z * t ^ 3 / R ^ 4 * (6 - 5 * t ^ 4 / R ^ 4) + Z ^ 2 * (1 - t ^ 4 / R ^ 4) ^ 4 / 2 else Z / t) - Z / t) * f x ^ 2 = (if t < R then K f i x else 0) + ((Z * max (1 - (t ^ 2) ^ 2 / R ^ 4) 0 ^ 2) ^ 2 / 2 - t * -(4 * Z * t ^ 2 / R ^ 4 * max (1 - (t ^ 2) ^ 2 / R ^ 4) 0)) * f x ^ 2 - Z * max (1 - (t ^ 2) ^ 2 / R ^ 4) 0 ^ 2 / t * f x ^ 2
 split_ifs with l
 --> l : t < R  ⊢ 1 * K f i x + (… - Z / t) * f x ^ 2 = K f i x + … - …
 · rw [max_eq_left (by rw [sub_nonneg,div_le_one (by positivity),←pow_mul];/-> ⊢ t ^ (2 * 2) ≤ R ^ 4 -/ exact pow_le_pow_left₀ p l.le _)]
   --> ⊢ … = K f i x + ((Z * (1 - (t ^ 2) ^ 2 / R ^ 4) ^ 2) ^ 2 / 2 - t * -(4 * Z * t ^ 2 / R ^ 4 * (1 - (t ^ 2) ^ 2 / R ^ 4))) * f x ^ 2 - Z * (1 - (t ^ 2) ^ 2 / R ^ 4) ^ 2 / t * f x ^ 2
   by_cases e:t=0
   --> e : t = 0
   · simp [e]
   --> e : ¬t = 0
   field_simp;/-> ⊢ K f i x * t * R ^ 16 * 2 + Z * (t * (t ^ 3 * R ^ 8 * (R ^ 4 * 6 - t ^ 4 * 5) * 2 + Z * (R ^ 4 - t ^ 4) ^ 4) - R ^ 16 * 2) * f x ^ 2 = t * (K f i x * R ^ 16 * 2 + Z * (R ^ 4 - t ^ 4) * f x ^ 2 * (Z * (R ^ 4 - t ^ 4) ^ 3 - -(t ^ 3 * R ^ 8 * 2 * 4))) - Z * R ^ 8 * (R ^ 4 - t ^ 4) ^ 2 * 2 * f x ^ 2 -/ ring
 --> l : ¬t < R  ⊢ 0 * K f i x + (Z / t - Z / t) * f x ^ 2 = 0 + … - …
 · rw [m _ l];/-> ⊢ … = 0 + ((Z * 0 ^ 2) ^ 2 / 2 - t * -(4 * Z * t ^ 2 / R ^ 4 * 0)) * f x ^ 2 - Z * 0 ^ 2 / t * f x ^ 2 -/ ring
lemma tay (d R r s:ℝ) (p:0 ≤ r) (a:r<R) (b:R<d) (c:d ≤ r+s):1/s ≤ 1/d+r/d^2+r^2/d^3+r^3/d^3/(d-R) := by
 have:0<d:=by linarith
 have:0<d-r:=by linarith
 have:0<d-R:=by linarith
 calc 1/s ≤ 1/(d-r):=by gcongr;/-> ⊢ d - r ≤ s -/ linarith
  _=1/d+r/d^2+r^2/d^3+r^3/d^3/(d-r):=by field_simp;/-> ⊢ d ^ 3 = (d - r) * (d * (d + r) + r ^ 2) + r ^ 3 -/ ring
  _ ≤ _:=by gcongr
lemma tri (y a b:Space):‖a-b‖ ≤ ‖y-a‖+‖y-b‖ := by simpa only [dist_eq_norm] using dist_triangle_left a b y
def U (r:ℝ):ℝ := max (0.305-0.305^2*r) (-0.305)
lemma rad0 (r:ℝ) (l:0 ≤ r) (h:r<1.6):co 4 1.6 r+3*(1/5.892+r/5.892^2+r^2/5.892^3+r^3/5.892^3/(5.892-1.6))+1*(1/2.473+r/2.473^2+r^2/2.473^3+r^3/2.473^3/(2.473-1.6))+1*(1/2.58+r/2.58^2+r^2/2.58^3+r^3/2.58^3/(2.58-1.6)) ≤ 8.143+7*(0.305-0.305^2*r) := by
 rw [co,if_pos h]
 rcases lt_or_ge r 0.16 with h|l
 · have b (m n:ℕ):=mul_nonneg (pow_nonneg (sub_nonneg.2 l) m) (pow_nonneg (sub_nonneg.2 h.le) n)
   (norm_num only [sub_zero] at b ⊢) <;> linarith only [b 0 16,b 1 15,b 2 14,b 3 13,b 4 12,b 5 11,b 6 10,b 7 9,b 8 8,b 9 7,b 10 6,b 11 5,b 12 4,b 13 3,b 14 2,b 15 1,b 16 0]
 rcases lt_or_ge r 0.32 with h|l
 · have b (m n:ℕ):=mul_nonneg (pow_nonneg (sub_nonneg.2 l) m) (pow_nonneg (sub_nonneg.2 h.le) n)
   (norm_num only [sub_zero] at b ⊢) <;> linarith only [b 0 16,b 1 15,b 2 14,b 3 13,b 4 12,b 5 11,b 6 10,b 7 9,b 8 8,b 9 7,b 10 6,b 11 5,b 12 4,b 13 3,b 14 2,b 15 1,b 16 0]
 rcases lt_or_ge r 0.48 with h|l
 · have b (m n:ℕ):=mul_nonneg (pow_nonneg (sub_nonneg.2 l) m) (pow_nonneg (sub_nonneg.2 h.le) n)
   (norm_num only [sub_zero] at b ⊢) <;> linarith only [b 0 16,b 1 15,b 2 14,b 3 13,b 4 12,b 5 11,b 6 10,b 7 9,b 8 8,b 9 7,b 10 6,b 11 5,b 12 4,b 13 3,b 14 2,b 15 1,b 16 0]
 rcases lt_or_ge r 0.64 with h|l
 · have b (m n:ℕ):=mul_nonneg (pow_nonneg (sub_nonneg.2 l) m) (pow_nonneg (sub_nonneg.2 h.le) n)
   (norm_num only [sub_zero] at b ⊢) <;> linarith only [b 0 16,b 1 15,b 2 14,b 3 13,b 4 12,b 5 11,b 6 10,b 7 9,b 8 8,b 9 7,b 10 6,b 11 5,b 12 4,b 13 3,b 14 2,b 15 1,b 16 0]
 … (14 more lines like those above)
   (norm_num only [sub_zero] at b ⊢) <;> linarith only [b 0 16,b 1 15,b 2 14,b 3 13,b 4 12,b 5 11,b 6 10,b 7 9,b 8 8,b 9 7,b 10 6,b 11 5,b 12 4,b 13 3,b 14 2,b 15 1,b 16 0]
 have b (m n:ℕ):=mul_nonneg (pow_nonneg (sub_nonneg.2 l) m) (pow_nonneg (sub_nonneg.2 h.le) n)
 (norm_num only [sub_zero] at b ⊢) <;> linarith only [b 0 16,b 1 15,b 2 14,b 3 13,b 4 12,b 5 11,b 6 10,b 7 9,b 8 8,b 9 7,b 10 6,b 11 5,b 12 4,b 13 3,b 14 2,b 15 1,b 16 0]
lemma rad1 (r:ℝ) (l:0 ≤ r) (h:r<2.44):co 3 2.44 r+4*(1/5.892+r/5.892^2+r^2/5.892^3+r^3/5.892^3/(5.892-2.44))+1*(1/8.365+r/8.365^2+r^2/8.365^3+r^3/8.365^3/(8.365-2.44))+1*(1/3.312+r/3.312^2+r^2/3.312^3+r^3/3.312^3/(3.312-2.44)) ≤ 8.143+7*(-0.305) := …  -- left out, as it's much like another proof
lemma rad2 (r:ℝ) (l:0 ≤ r) (h:r<0.87):co 1 0.87 r+4*(1/2.473+r/2.473^2+r^2/2.473^3+r^3/2.473^3/(2.473-0.87))+3*(1/8.365+r/8.365^2+r^2/8.365^3+r^3/8.365^3/(8.365-0.87))+1*(1/5.053+r/5.053^2+r^2/5.053^3+r^3/5.053^3/(5.053-0.87)) ≤ 8.143+7*(-0.305) := …  -- left out, as it's much like another proof
lemma rad3 (r:ℝ) (l:0 ≤ r) (h:r<0.87):co 1 0.87 r+4*(1/2.58+r/2.58^2+r^2/2.58^3+r^3/2.58^3/(2.58-0.87))+3*(1/3.312+r/3.312^2+r^2/3.312^3+r^3/3.312^3/(3.312-0.87))+1*(1/5.053+r/5.053^2+r^2/5.053^3+r^3/5.053^3/(5.053-0.87)) ≤ 8.143+7*(-0.305) := …  -- left out, as it's much like another proof
lemma one (y:Space):ind 1.6 ‖y-ax (-1.976)‖+ind 2.44 ‖y-ax (3.916)‖+ind 0.87 ‖y-ax (-4.449)‖+ind 0.87 ‖y-ax (0.604)‖ ≤ 1 ∧ co 4 1.6 ‖y-ax (-1.976)‖+co 3 2.44 ‖y-ax (3.916)‖+co 1 0.87 ‖y-ax (-4.449)‖+co 1 0.87 ‖y-ax (0.604)‖ ≤ 8.143+7*U ‖y-ax (-1.976)‖ := by
 have u:_ ≤ U ‖y-ax (-1.976)‖:=le_max_left _ _
 --> u : 0.305 - 0.305 ^ 2 * ‖y - ax (-1.976)‖ ≤ U ‖y - ax (-1.976)‖
 have v:_ ≤ U ‖y-ax (-1.976)‖:=le_max_right _ _
 --> v : -0.305 ≤ U ‖y - ax (-1.976)‖
 have d01:5.892 ≤ ‖y-ax (-1.976)‖+‖y-ax (3.916)‖:=le_trans (by norm_num [axd]) (tri _ _ _)
 have d02:2.473 ≤ ‖y-ax (-1.976)‖+‖y-ax (-4.449)‖:=le_trans (by norm_num [axd]) (tri _ _ _)
 have d03:2.58 ≤ ‖y-ax (-1.976)‖+‖y-ax (0.604)‖:=le_trans (by norm_num [axd]) (tri _ _ _)
 have d12:8.365 ≤ ‖y-ax (3.916)‖+‖y-ax (-4.449)‖:=le_trans (by norm_num [axd]) (tri _ _ _)
 have d13:3.312 ≤ ‖y-ax (3.916)‖+‖y-ax (0.604)‖:=le_trans (by norm_num [axd]) (tri _ _ _)
 have d23:5.053 ≤ ‖y-ax (-4.449)‖+‖y-ax (0.604)‖:=le_trans (by norm_num [axd]) (tri _ _ _)
 by_cases h0:‖y-ax (-1.976)‖<1.6
 --> h0 : ‖y - ax (-1.976)‖ < 1.6
 · have q:=rad0 _ (norm_nonneg _) h0
   have n1:¬‖y-ax (3.916)‖<2.44:=by linarith
   have t1:=tay 5.892 _ _ ‖y-ax (3.916)‖ (norm_nonneg _) h0 (by norm_num) (by linarith)
   --> t1 : 1 / ‖y - ax 3.916‖ ≤ 1 / 5.892 + ‖y - ax (-1.976)‖ / 5.892 ^ 2 + ‖y - ax (-1.976)‖ ^ 2 / 5.892 ^ 3 + ‖y - ax (-1.976)‖ ^ 3 / 5.892 ^ 3 / (5.892 - 1.6)
   have n2:¬‖y-ax (-4.449)‖<0.87:=by linarith
   have t2:=tay 2.473 _ _ ‖y-ax (-4.449)‖ (norm_nonneg _) h0 (by norm_num) (by linarith)
   --> t2 : 1 / ‖y - ax (-4.449)‖ ≤ 1 / 2.473 + ‖y - ax (-1.976)‖ / 2.473 ^ 2 + ‖y - ax (-1.976)‖ ^ 2 / 2.473 ^ 3 + ‖y - ax (-1.976)‖ ^ 3 / 2.473 ^ 3 / (2.473 - 1.6)
   have n3:¬‖y-ax (0.604)‖<0.87:=by linarith
   have t3:=tay 2.58 _ _ ‖y-ax (0.604)‖ (norm_nonneg _) h0 (by norm_num) (by linarith)
   --> t3 : 1 / ‖y - ax 0.604‖ ≤ 1 / 2.58 + ‖y - ax (-1.976)‖ / 2.58 ^ 2 + ‖y - ax (-1.976)‖ ^ 2 / 2.58 ^ 3 + ‖y - ax (-1.976)‖ ^ 3 / 2.58 ^ 3 / (2.58 - 1.6)
   simp only [ind,co,h0,n1,n2,n3,if_true,if_false] at q ⊢
   --> ⊢ 1 + 0 + 0 + 0 ≤ 1 ∧ 4 * ‖y - ax (-1.976)‖ ^ 3 / 1.6 ^ 4 * (6 - 5 * ‖y - ax (-1.976)‖ ^ 4 / 1.6 ^ 4) + 4 ^ 2 * (1 - ‖y - ax (-1.976)‖ ^ 4 / 1.6 ^ 4) ^ 4 / 2 + 3 / ‖y - ax 3.916‖ + 1 / ‖y - ax (-4.449)‖ + 1 / ‖y - ax 0.604‖ ≤ 8.143 + 7 * U ‖y - ax (-1.976)‖
   exact ⟨by norm_num,by linear_combination q+7*u+3*t1+1*t2+1*t3⟩
 --> h0 : ¬‖y - ax (-1.976)‖ < 1.6
 by_cases h1:‖y-ax (3.916)‖<2.44
 --> h1 : ‖y - ax 3.916‖ < 2.44
 · have q:=rad1 _ (norm_nonneg _) h1
   have n0:¬‖y-ax (-1.976)‖<1.6:=by linarith
   have t0:=tay 5.892 _ _ ‖y-ax (-1.976)‖ (norm_nonneg _) h1 (by norm_num) (by linarith)
   --> t0 : 1 / ‖y - ax (-1.976)‖ ≤ 1 / 5.892 + ‖y - ax 3.916‖ / 5.892 ^ 2 + ‖y - ax 3.916‖ ^ 2 / 5.892 ^ 3 + ‖y - ax 3.916‖ ^ 3 / 5.892 ^ 3 / (5.892 - 2.44)
   have n2:¬‖y-ax (-4.449)‖<0.87:=by linarith
   have t2:=tay 8.365 _ _ ‖y-ax (-4.449)‖ (norm_nonneg _) h1 (by norm_num) (by linarith)
   --> t2 : 1 / ‖y - ax (-4.449)‖ ≤ 1 / 8.365 + ‖y - ax 3.916‖ / 8.365 ^ 2 + ‖y - ax 3.916‖ ^ 2 / 8.365 ^ 3 + ‖y - ax 3.916‖ ^ 3 / 8.365 ^ 3 / (8.365 - 2.44)
   have n3:¬‖y-ax (0.604)‖<0.87:=by linarith
   have t3:=tay 3.312 _ _ ‖y-ax (0.604)‖ (norm_nonneg _) h1 (by norm_num) (by linarith)
   --> t3 : 1 / ‖y - ax 0.604‖ ≤ 1 / 3.312 + ‖y - ax 3.916‖ / 3.312 ^ 2 + ‖y - ax 3.916‖ ^ 2 / 3.312 ^ 3 + ‖y - ax 3.916‖ ^ 3 / 3.312 ^ 3 / (3.312 - 2.44)
   simp only [ind,co,h1,n0,n2,n3,if_true,if_false] at q ⊢
   --> ⊢ 0 + 1 + 0 + 0 ≤ 1 ∧ 4 / ‖y - ax (-1.976)‖ + (3 * ‖y - ax 3.916‖ ^ 3 / 2.44 ^ 4 * (6 - 5 * ‖y - ax 3.916‖ ^ 4 / 2.44 ^ 4) + 3 ^ 2 * (1 - ‖y - ax 3.916‖ ^ 4 / 2.44 ^ 4) ^ 4 / 2) + 1 / ‖y - ax (-4.449)‖ + 1 / ‖y - ax 0.604‖ ≤ 8.143 + 7 * U ‖y - ax (-1.976)‖
   exact ⟨by norm_num,by linear_combination q+7*v+4*t0+1*t2+1*t3⟩
 --> h1 : ¬‖y - ax 3.916‖ < 2.44
 by_cases h2:‖y-ax (-4.449)‖<0.87
 --> h2 : ‖y - ax (-4.449)‖ < 0.87
 · have q:=rad2 _ (norm_nonneg _) h2
   have n0:¬‖y-ax (-1.976)‖<1.6:=by linarith
   have t0:=tay 2.473 _ _ ‖y-ax (-1.976)‖ (norm_nonneg _) h2 (by norm_num) (by linarith)
   --> t0 : 1 / ‖y - ax (-1.976)‖ ≤ 1 / 2.473 + ‖y - ax (-4.449)‖ / 2.473 ^ 2 + ‖y - ax (-4.449)‖ ^ 2 / 2.473 ^ 3 + ‖y - ax (-4.449)‖ ^ 3 / 2.473 ^ 3 / (2.473 - 0.87)
   have n1:¬‖y-ax (3.916)‖<2.44:=by linarith
   have t1:=tay 8.365 _ _ ‖y-ax (3.916)‖ (norm_nonneg _) h2 (by norm_num) (by linarith)
   --> t1 : 1 / ‖y - ax 3.916‖ ≤ 1 / 8.365 + ‖y - ax (-4.449)‖ / 8.365 ^ 2 + ‖y - ax (-4.449)‖ ^ 2 / 8.365 ^ 3 + ‖y - ax (-4.449)‖ ^ 3 / 8.365 ^ 3 / (8.365 - 0.87)
   have n3:¬‖y-ax (0.604)‖<0.87:=by linarith
   have t3:=tay 5.053 _ _ ‖y-ax (0.604)‖ (norm_nonneg _) h2 (by norm_num) (by linarith)
   --> t3 : 1 / ‖y - ax 0.604‖ ≤ 1 / 5.053 + ‖y - ax (-4.449)‖ / 5.053 ^ 2 + ‖y - ax (-4.449)‖ ^ 2 / 5.053 ^ 3 + ‖y - ax (-4.449)‖ ^ 3 / 5.053 ^ 3 / (5.053 - 0.87)
   simp only [ind,co,h2,n0,n1,n3,if_true,if_false] at q ⊢
   --> ⊢ 0 + 0 + 1 + 0 ≤ 1 ∧ 4 / ‖y - ax (-1.976)‖ + 3 / ‖y - ax 3.916‖ + (1 * ‖y - ax (-4.449)‖ ^ 3 / 0.87 ^ 4 * (6 - 5 * ‖y - ax (-4.449)‖ ^ 4 / 0.87 ^ 4) + 1 ^ 2 * (1 - ‖y - ax (-4.449)‖ ^ 4 / 0.87 ^ 4) ^ 4 / 2) + 1 / ‖y - ax 0.604‖ ≤ 8.143 + 7 * U ‖y - ax (-1.976)‖
   exact ⟨by norm_num,by linear_combination q+7*v+4*t0+3*t1+1*t3⟩
 --> h2 : ¬‖y - ax (-4.449)‖ < 0.87
 by_cases h3:‖y-ax (0.604)‖<0.87
 --> h3 : ‖y - ax 0.604‖ < 0.87
 · have q:=rad3 _ (norm_nonneg _) h3
   have n0:¬‖y-ax (-1.976)‖<1.6:=by linarith
   have t0:=tay 2.58 _ _ ‖y-ax (-1.976)‖ (norm_nonneg _) h3 (by norm_num) (by linarith)
   --> t0 : 1 / ‖y - ax (-1.976)‖ ≤ 1 / 2.58 + ‖y - ax 0.604‖ / 2.58 ^ 2 + ‖y - ax 0.604‖ ^ 2 / 2.58 ^ 3 + ‖y - ax 0.604‖ ^ 3 / 2.58 ^ 3 / (2.58 - 0.87)
   have n1:¬‖y-ax (3.916)‖<2.44:=by linarith
   have t1:=tay 3.312 _ _ ‖y-ax (3.916)‖ (norm_nonneg _) h3 (by norm_num) (by linarith)
   --> t1 : 1 / ‖y - ax 3.916‖ ≤ 1 / 3.312 + ‖y - ax 0.604‖ / 3.312 ^ 2 + ‖y - ax 0.604‖ ^ 2 / 3.312 ^ 3 + ‖y - ax 0.604‖ ^ 3 / 3.312 ^ 3 / (3.312 - 0.87)
   have n2:¬‖y-ax (-4.449)‖<0.87:=by linarith
   have t2:=tay 5.053 _ _ ‖y-ax (-4.449)‖ (norm_nonneg _) h3 (by norm_num) (by linarith)
   --> t2 : 1 / ‖y - ax (-4.449)‖ ≤ 1 / 5.053 + ‖y - ax 0.604‖ / 5.053 ^ 2 + ‖y - ax 0.604‖ ^ 2 / 5.053 ^ 3 + ‖y - ax 0.604‖ ^ 3 / 5.053 ^ 3 / (5.053 - 0.87)
   simp only [ind,co,h3,n0,n1,n2,if_true,if_false] at q ⊢
   --> ⊢ 0 + 0 + 0 + 1 ≤ 1 ∧ 4 / ‖y - ax (-1.976)‖ + 3 / ‖y - ax 3.916‖ + 1 / ‖y - ax (-4.449)‖ + (1 * ‖y - ax 0.604‖ ^ 3 / 0.87 ^ 4 * (6 - 5 * ‖y - ax 0.604‖ ^ 4 / 0.87 ^ 4) + 1 ^ 2 * (1 - ‖y - ax 0.604‖ ^ 4 / 0.87 ^ 4) ^ 4 / 2) ≤ 8.143 + 7 * U ‖y - ax (-1.976)‖
   exact ⟨by norm_num,by linear_combination q+7*v+4*t0+3*t1+1*t2⟩
 --> h3 : ¬‖y - ax 0.604‖ < 0.87
 have t0:=div_le_div_of_nonneg_left (a:=(4:ℝ)) (by norm_num) (by norm_num) (not_lt.1 h0)
 --> t0 : 4 / ‖y - ax (-1.976)‖ ≤ 4 / 1.6
 have t1:=div_le_div_of_nonneg_left (a:=(3:ℝ)) (by norm_num) (by norm_num) (not_lt.1 h1)
 --> t1 : 3 / ‖y - ax 3.916‖ ≤ 3 / 2.44
 have t2:=div_le_div_of_nonneg_left (a:=(1:ℝ)) (by norm_num) (by norm_num) (not_lt.1 h2)
 --> t2 : 1 / ‖y - ax (-4.449)‖ ≤ 1 / 0.87
 have t3:=div_le_div_of_nonneg_left (a:=(1:ℝ)) (by norm_num) (by norm_num) (not_lt.1 h3)
 --> t3 : 1 / ‖y - ax 0.604‖ ≤ 1 / 0.87
 simp only [ind,co,h0,h1,h2,h3,if_false]
 --> ⊢ 0 + 0 + 0 + 0 ≤ 1 ∧ 4 / ‖y - ax (-1.976)‖ + 3 / ‖y - ax 3.916‖ + 1 / ‖y - ax (-4.449)‖ + 1 / ‖y - ax 0.604‖ ≤ 8.143 + 7 * U ‖y - ax (-1.976)‖
 refine ⟨by norm_num,?_⟩
 --> ⊢ 4 / ‖y - ax (-1.976)‖ + 3 / ‖y - ax 3.916‖ + 1 / ‖y - ax (-4.449)‖ + 1 / ‖y - ax 0.604‖ ≤ 8.143 + 7 * U ‖y - ax (-1.976)‖
 rcases le_total ‖y-ax (-1.976)‖ 3 with h|h
 --> h : ‖y - ax (-1.976)‖ ≤ 3
 · linarith
 --> h : 3 ≤ ‖y - ax (-1.976)‖
 · have:=div_le_div_of_nonneg_left (a:=(4:ℝ)) (by norm_num) (by norm_num) h
   --> this : 4 / ‖y - ax (-1.976)‖ ≤ 4 / 3
   linarith
lemma pair (a x y:Space) (h:x≠y):U ‖x-a‖+U ‖y-a‖ ≤ 1/‖x-y‖ := by
 have p:=norm_pos_iff.2 (sub_ne_zero.2 h)
 --> p : 0 < ‖x - y‖
 have q:2*0.305-0.305^2*‖x-y‖ ≤ 1/‖x-y‖:=by rw [le_div_iff₀ p];/-> ⊢ (2 * 0.305 - 0.305 ^ 2 * ‖x - y‖) * ‖x - y‖ ≤ 1 -/ nlinarith [sq_nonneg (0.305*‖x-y‖-1)]
 have t:=dist_triangle_right x y a
 --> t : dist x y ≤ dist x a + dist y a
 simp only [dist_eq_norm] at t
 --> t : ‖x - y‖ ≤ ‖x - a‖ + ‖y - a‖
 simp only [U,max_def]
 --> ⊢ ((if 0.305 - 0.305 ^ 2 * ‖x - a‖ ≤ -0.305 then -0.305 else 0.305 - 0.305 ^ 2 * ‖x - a‖) + if 0.305 - 0.305 ^ 2 * ‖y - a‖ ≤ -0.305 then -0.305 else 0.305 - 0.305 ^ 2 * ‖y - a‖) ≤ 1 / ‖x - y‖
 split_ifs <;> linarith [norm_nonneg (x-a),norm_nonneg (y-a),one_div_pos.2 p]
lemma wl (a:Space):∀ᵐ x:X,7*∑ i,U ‖x i-a‖ ≤ W x := by
 have:∀ᵐ x:X,∀ i j,j≠i → x i≠x j:=by simp only [Filter.eventually_all];/-> ⊢ ∀ (i i_1 : Fin 8), i_1 ≠ i → ∀ᵐ (x : X), x i ≠ x i_1 -/ exact ne2
 filter_upwards [this] with x h
 --> x : X;  h : ∀ (i j : Fin 8), j ≠ i → x i ≠ x j
 refine le_trans ?_ (Finset.sum_le_sum fun i _=>Finset.sum_le_sum fun j m=>pair a _ _ (h i j (Finset.mem_Iio.1 m).ne))
 --> ⊢ 7 * ∑ i, U ‖x i - a‖ ≤ ∑ i, ∑ i_1 < i, (U ‖x i - a‖ + U ‖x i_1 - a‖)
 have e (i:Fin 8):Finset.Iio i=Finset.univ.filter (· < i):=by ext;/-> ⊢ a✝ ∈ Finset.Iio i ↔ a✝ ∈ {x | x < i} -/ simp
 simp only [e,Finset.sum_filter,Fin.sum_univ_eight]
 simp
 linarith
lemma low (f) (h:states.IsState f):-58.4773 ≤ states.energy f := by
 by_cases e:states.energy f=0
 --> e : states.energy f = 0
 · rw [e];/-> ⊢ -58.4773 ≤ 0 -/ norm_num
 --> e : ¬states.energy f = 0
 rw [en] at e ⊢
 --> e : ¬∫ (x : X), ∑ i, K f i x + (coulomb nuclei x + NR) * f x ^ 2 = 0
 --> ⊢ -58.4773 ≤ ∫ (x : X), ∑ i, K f i x + (coulomb nuclei x + NR) * f x ^ 2
 have G:=gsum fun i=>(((cen h i (ax (-1.976)) 4 1.6 (by norm_num) (by norm_num)).add (cen h i (ax (3.916)) 3 2.44 (by norm_num) (by norm_num))).add (cen h i (ax (-4.449)) 1 0.87 (by norm_num) (by norm_num))).add (cen h i (ax (0.604)) 1 0.87 (by norm_num) (by norm_num))
 have I:=(si h).const_mul (-58.4773)
 --> I : Integrable (fun x => -58.4773 * f x ^ 2) volume
 refine le_trans ?_ (integral_mono_ae (G.1.add I) (Integrable.of_integral_ne_zero e) ?_)
 · rw [integral_add' G.1 I,integral_const_mul,h.2.2.2];linarith [G.2]
 filter_upwards [wl (ax (-1.976))] with x w
 --> x : X;  w : 7 * ∑ i, U ‖x i - ax (-1.976)‖ ≤ W x  ⊢ (long)
 have a (i):=add_le_add (mul_le_mul_of_nonneg_right (one (x i)).1 (kp f i x)) (mul_le_mul_of_nonneg_right (one (x i)).2 (sq_nonneg (f x)))
 --> a : ∀ (i : Fin 8), (ind 1.6 ‖x i - ax (-1.976)‖ + ind 2.44 ‖x i - ax 3.916‖ + ind 0.87 ‖x i - ax (-4.449)‖ + ind 0.87 ‖x i - ax 0.604‖) * K f i x + (co 4 1.6 ‖x i - ax (-1.976)‖ + co 3 2.44 ‖x i - ax 3.916‖ + co 1 0.87 ‖x i - ax (-4.449)‖ + co 1 0.87 ‖x i - ax 0.604‖) * f x ^ 2 ≤ 1 * K f i x + (8.143 + 7 * U ‖x i - ax (-1.976)‖) * f x ^ 2
 --> ⊢ (long)
 have b:=mul_le_mul_of_nonneg_right (add_le_add w nr.1) (sq_nonneg (f x))
 --> b : (7 * ∑ i, U ‖x i - ax (-1.976)‖ + (-58.4773 + 8 * 8.143)) * f x ^ 2 ≤ (W x + NR) * f x ^ 2
 --> ⊢ (long)
 rw [coulomb,Finset.sum_sub_distrib,←W]
 simp only [Pi.add_apply,nuc,List.map,List.sum_cons,List.sum_nil,Fin.sum_univ_eight] at b ⊢
 --> b : (7 * (U ‖x 0 - ax (-1.976)‖ + U ‖x 1 - ax (-1.976)‖ + U ‖x 2 - ax (-1.976)‖ + U ‖x 3 - ax (-1.976)‖ + U ‖x 4 - ax (-1.976)‖ + U ‖x 5 - ax (-1.976)‖ + U ‖x 6 - ax (-1.976)‖ + U ‖x 7 - ax (-1.976)‖) + (-58.4773 + 8 * 8.143)) * f x ^ 2 ≤ (W x + NR) * f x ^ 2
 --> ⊢ (long)
 linear_combination b+a 0+a 1+a 2+a 3+a 4+a 5+a 6+a 7
theorem main : Facts → Claim (-58.4773) ∧ ¬Claim (6.6671) := by
 intro _
 --> a✝ : Facts
 obtain ⟨f,h⟩:=ex
 --> f : (Fin 8 → Space) → ℝ;  h : states.IsState f
 obtain ⟨g,a,b⟩:=up h _ (by norm_num) nr.2
 --> g : (Fin 8 → Space) → ℝ;  a : states.IsState g;  b : states.energy g < 6.6671
 have l:∀ e∈states.energy '' setOf states.IsState,-58.4773 ≤ e:=by rintro _ ⟨f,h,rfl⟩;/-> h✝ : states.IsState f✝;  h : f ∈ setOf states.IsState  ⊢ -58.4773 ≤ states.energy f -/ exact low f h
 exact ⟨le_csInf ⟨_,f,h,rfl⟩ l,not_le.2 (lt_of_le_of_lt (csInf_le ⟨_,l⟩ ⟨g,a,rfl⟩) b)⟩
```
